# Time constant of first-passage percolation on the square lattice: a lower bound proved in Lean

## Problem

Each bond of the square lattice takes time 1, 2 or 4 to cross, in either direction, with probability 1/3 each and independently of the other bonds. Let T(n) be the least total time of a path from (0,0) to (n,0). The number is the time constant: the limit of E[T(n)]/n, which is also its infimum.

## Result

The exact value is at least 1.4699.

## The claim in Lean 4

```lean
import Mathlib

namespace Problem

noncomputable section

abbrev Site := ℤ × ℤ

def box (n : ℕ) : Finset Site := Finset.Icc (-(n : ℤ)) n ×ˢ Finset.Icc (-(n : ℤ)) n

def directions : Finset Site := {(1, 0), (0, 1)}

/-- The bond `(x, d)` joins `x` to `x + d`. -/
def bonds (m : ℕ) : Finset (Site × Site) := box m ×ˢ directions

/-- `Reaches τ x t`: with crossing times `τ`, some path from the origin to `x` takes time `t`. -/
inductive Reaches (τ : Site × Site → ℕ) : Site → ℕ → Prop
  | start : Reaches τ 0 0
  | forward {x d t} : d ∈ directions → Reaches τ x t → Reaches τ (x + d) (t + τ (x, d))
  | backward {x d t} : d ∈ directions → Reaches τ (x + d) t → Reaches τ x (t + τ (x, d))

def passageTime (τ : Site × Site → ℕ) (x : Site) : ℕ := sInf {t | Reaches τ x t}

/-- Times 1, 2 or 4 on `bonds m`, as `ω` says, and 4 elsewhere. -/
def times {m : ℕ} (ω : bonds m → Fin 3) (e : Site × Site) : ℕ :=
  if h : e ∈ bonds m then 2 ^ (ω ⟨e, h⟩).val else 4

/-- A quickest path to `(n, 0)` has at most `4 * n` bonds, so only `bonds (4 * n)` matter. -/
def meanTime (n : ℕ) : ℝ :=
  (∑ ω : bonds (4 * n) → Fin 3, (passageTime (times ω) (n, 0) : ℝ)) / 3 ^ (bonds (4 * n)).card

end

end Problem

noncomputable def value : ℝ :=
  ⨅ n : ℕ, Problem.meanTime (n + 1) / ((n : ℝ) + 1)

def Lower (b : ℝ) : Prop := b ≤ value

def Upper (b : ℝ) : Prop := value ≤ b
```

No numerical facts are assumed, so `Facts` below is just `True`.

## Proof

Comments that start with `-->` or `/->` are Lean's own output: what is new in the first goal and its hypotheses before the next tactic, apart from very long entries. In them, … is a subterm that hasn't changed since that goal or hypothesis was last shown.

```lean
section -- F.Prob

noncomputable section
namespace F
open Finset Function
section
variable {I J : Type} [DecidableEq I] [DecidableEq J] {s : Finset I} {b : I → Fin 3} {f g : (I → Fin 3) → ℝ}
def E (s : Finset I) (b : I → Fin 3) (f : (I → Fin 3) → ℝ) : ℝ := (∑ w : s → Fin 3, f (updateFinset b s w))/3^s.card
@[simp] lemma E0 : E ∅ b f = f b := by simp [E]
@[simp] lemma Ec (c) : E s b (fun _ => c) = c := by simp [E]
lemma Ea : E s b (fun w => f w+g w) = E s b f+E s b g := by simp [E,sum_add_distrib,add_div]
lemma Em (c) : E s b (fun w => c*f w) = c*E s b f := by simp [E,← mul_sum,mul_div_assoc]
lemma Es (t : Finset J) (f : J → _ → ℝ) : E s b (fun w => ∑ j ∈ t, f j w) = ∑ j ∈ t, E s b (f j) := by simp only [E]; /-> ⊢ (∑ x, ∑ j ∈ t, f j (updateFinset b s x)) / 3 ^ #s = ∑ j ∈ t, (∑ w, f j (updateFinset b s w)) / 3 ^ #s -/ rw [sum_comm,sum_div]
lemma El (h : ∀ w, f w ≤ g w) : E s b f ≤ E s b g := by unfold E; gcongr; /-> w : ↥s → Fin 3;  a✝ : w ∈ univ  ⊢ f (updateFinset b s w) ≤ g (updateFinset b s w) -/ apply h
lemma Ei {e : I} (h : e ∉ s) : E (insert e s) b f = E s b fun w => 3⁻¹*∑ k, f (update w e k) := by
  have : ∑ w, f (updateFinset b (insert e s) w) = ∑ p : (s → Fin 3) × Fin 3, f (update (updateFinset b s p.1) e p.2) := by
    refine Fintype.sum_equiv (ι := {i // i ∈ insert e s} → Fin 3) (κ := (s → Fin 3) × Fin 3) ⟨fun w => (fun i => w ⟨i,by simp⟩,w ⟨e,by simp⟩),fun p i => update (updateFinset b s p.1) e p.2 i,fun w => ?_,fun p => ?_⟩ _ _ fun w => congrArg f ?_
    --> w : ↥(insert e s) → Fin 3
    --> ⊢ (fun p i => update (updateFinset b s p.1) e p.2 ↑i) ((fun w => (fun i => w ⟨↑i, ⋯⟩, w ⟨e, ⋯⟩)) w) = w
    · ext1 ⟨i,_⟩; simp only [update_apply,updateFinset]; /-> i : I;  property✝ : i ∈ insert e s  ⊢ (if i = e then w ⟨e, ⋯⟩ else if h : i ∈ s then w ⟨i, ⋯⟩ else b i) = w ⟨i, property✝⟩ -/ grind
    --> p : (↥s → Fin 3) × Fin 3
    --> ⊢ (fun w => (fun i => w ⟨↑i, ⋯⟩, w ⟨e, ⋯⟩)) ((fun p i => update (updateFinset b s p.1) e p.2 ↑i) p) = p
    · refine Prod.ext (funext fun ⟨i,_⟩ => ?_) (by simp); simp only [update_apply,updateFinset]; /-> x✝ : ↥s;  i : I;  property✝ : i ∈ s  ⊢ (if i = e then p.2 else if hi : i ∈ s then p.1 ⟨i, hi⟩ else b i) = p.1 ⟨i, property✝⟩ -/ grind
    --> w : ↥(insert e s) → Fin 3
    --> ⊢ updateFinset b (insert e s) w = update (updateFinset b s ({ toFun := fun w => (fun i => w ⟨↑i, ⋯⟩, w ⟨e, ⋯⟩), invFun := fun p i => update (updateFinset b s p.1) e p.2 ↑i, left_inv := ⋯, right_inv := ⋯ } w).1) e ({ toFun := fun w => (fun i => w ⟨↑i, ⋯⟩, w ⟨e, ⋯⟩), invFun := fun p i => update (updateFinset b s p.1) e p.2 ↑i, left_inv := ⋯, right_inv := ⋯ } w).2
    · ext1 i; simp only [update_apply,updateFinset,Equiv.coe_fn_mk]; /-> i : I  ⊢ (if hi : i ∈ insert e s then w ⟨i, hi⟩ else b i) = if i = e then w ⟨e, ⋯⟩ else if h : i ∈ s then w ⟨i, ⋯⟩ else b i -/ grind
  rw [Em,E,E,this,Fintype.sum_prod_type,card_insert_of_notMem h]; /-> ⊢ (∑ x, ∑ y, f (update (updateFinset b s (x, y).1) e (x, y).2)) / 3 ^ (#s + 1) = 3⁻¹ * ((∑ w, ∑ k, f (update (updateFinset b s w) e k)) / 3 ^ #s) -/ ring
lemma Eu {e k} (h : e ∉ s) : E s b (fun w => f (update w e k)) = E s (update b e k) f := by
  unfold E; congr; ext; refine congrArg f ?_; ext1; simp only [update_apply,updateFinset]; /-> x✝¹ : ↥s → Fin 3  ⊢ (if x✝ = e then k else if hi : x✝ ∈ s then x✝¹ ⟨x✝, hi⟩ else b x✝) = if h : x✝ ∈ s then x✝¹ ⟨x✝, ⋯⟩ else if x✝ = e then k else b x✝ -/ grind
lemma Eb {e} (h : e ∉ s) : E (insert e s) b f = 3⁻¹*∑ k, E s (update b e k) f := by simp only [Ei h,Em,Es,Eu h]
lemma Er {e} (h : e ∈ s) : E s b f = E s b fun w => 3⁻¹*∑ k, f (update w e k) := by
  rw [← insert_erase h,Ei (by simp),Ei (by simp)]; /-> ⊢ (E (s.erase e) b …) = E (s.erase e) b fun w => 3⁻¹ * ∑ k, 3⁻¹ * ∑ k_1, f (update (update w e k) e k_1) -/ simp
def mx (w : I → Fin 3) (i : I) (t : Finset I) (p q : Fin 3) (j : I) := if j = i then p else if j ∈ t then q else w j
lemma split (π : I → J) (u : Finset J) (c : J → Fin 3) (hs : ∀ i ∈ s, π i ∈ u)
    (h : ∀ w i t p q, i ∉ t → (∀ j ∈ t, π j = π i) → p ≤ q → f (mx w i t p q)+f (mx w i t q p) ≤ f (mx w i t p p)+f (mx w i t q q)) :
    E s b f ≤ E u c fun w => f fun i => if i ∈ s then w (π i) else b i := by
  suffices ∀ t b, Disjoint s t → (E s b fun v => E u c fun w => f fun i => if i ∈ t then w (π i) else v i) ≤ E u c fun w => f fun i => if i ∈ s ∪ t then w (π i) else b i by simpa using this ∅ b
  induction s using Finset.induction with
  --> hs : ∀ i ∈ ∅, π i ∈ u
  --> ⊢ ∀ (t : Finset I) (b : I → Fin 3), Disjoint ∅ t → (E ∅ b …) ≤ E u c fun w => f fun i => if i ∈ ∅ ∪ t then w (π i) else b i
  | empty => simp
  | insert i s n ih =>
    --> i : I;  n : i ∉ s
    --> ih : (∀ i ∈ s, π i ∈ u) → ∀ (t : Finset I) (b : I → Fin 3), Disjoint s t → (E s b fun v => E u c fun w => f fun i => if i ∈ t then w (π i) else v i) ≤ E u c fun w => f fun i => if i ∈ s ∪ t then w (π i) else b i
    --> hs : ∀ i_1 ∈ insert i s, π i_1 ∈ u
    --> ⊢ ∀ (t : Finset I) (b : I → Fin 3), Disjoint (insert i s) t → (E (insert i s) b …) ≤ E u c fun w => f fun i_1 => if i_1 ∈ insert i s ∪ t then w (π i_1) else b i_1
    intro t b d
    --> t : Finset I;  d : Disjoint (insert i s) t
    simp at d hs
    --> d : i ∉ t ∧ Disjoint s t;  hs : π i ∈ u ∧ ∀ a ∈ s, π a ∈ u
    rw [Ei n,insert_union,← union_insert]
    --> ⊢ (E s b fun w => 3⁻¹ * ∑ k, E u c fun w_1 => f fun i_1 => if i_1 ∈ t then w_1 (π i_1) else update w i k i_1) ≤ E u c fun w => f fun i_1 => if i_1 ∈ s ∪ insert i t then w (π i_1) else b i_1
    refine le_trans (El fun v => ?_) (ih hs.2 _ _ (by simp [*]))
    --> v : I → Fin 3
    --> ⊢ (3⁻¹ * ∑ k, E u c fun w => f fun i_1 => if i_1 ∈ t then w (π i_1) else update v i k i_1) ≤ E u c fun w => f fun i_1 => if i_1 ∈ insert i t then w (π i_1) else v i_1
    rw [← Es,← Em]
    --> ⊢ (E u c fun w => 3⁻¹ * ∑ j, f fun i_1 => if i_1 ∈ t then w (π i_1) else update v i j i_1) ≤ …
    refine (Er hs.1).trans_le (le_trans (El fun w => ?_) (Er hs.1).ge)
    --> w : J → Fin 3
    --> ⊢ (3⁻¹ * ∑ k, 3⁻¹ * ∑ j, f fun i_1 => if i_1 ∈ t then update w (π i) k (π i_1) else update v i j i_1) ≤ 3⁻¹ * ∑ k, f fun i_1 => if i_1 ∈ insert i t then update w (π i) k (π i_1) else v i_1
    let m := mx (fun j => if j ∈ t then w (π j) else v j) i (t.filter (π · = π i))
    have k p q : p ≤ q → f (m p q)+f (m q p) ≤ f (m p p)+f (m q q) := h _ _ _ _ _ (by simp [d]) (by simp)
    convert_to 3⁻¹*∑ q, 3⁻¹*∑ p, f (m p q) ≤ 3⁻¹*∑ q, f (m q q)
    --> ⊢ … = 3⁻¹ * ∑ q, 3⁻¹ * ∑ p, f (m p q)
    · congr! 5; ext1; simp only [m,mx,update_apply]; /-> x✝² : Fin 3;  a✝¹ : x✝² ∈ univ;  x✝¹ : Fin 3;  a✝ : x✝¹ ∈ univ  ⊢ (if x✝ ∈ t then if π x✝ = π i then x✝² else w (π x✝) else if x✝ = i then x✝¹ else v x✝) = if x✝ = i then x✝¹ else if x✝ ∈ {x ∈ t | π x = π i} then x✝² else if x✝ ∈ t then w (π x✝) else v x✝ -/ grind
    --> ⊢ (3⁻¹ * ∑ k, f fun i_1 => if i_1 ∈ insert i t then update w (π i) k (π i_1) else v i_1) = 3⁻¹ * ∑ q, f (m q q)
    · congr! 3; ext1; simp only [m,mx,update_apply]; /-> x✝¹ : Fin 3;  a✝ : x✝¹ ∈ univ  ⊢ (if x✝ ∈ insert i t then if π x✝ = π i then x✝¹ else w (π x✝) else v x✝) = if x✝ = i then x✝¹ else if x✝ ∈ {x ∈ t | π x = π i} then x✝¹ else if x✝ ∈ t then w (π x✝) else v x✝ -/ grind
    --> ⊢ 3⁻¹ * ∑ q, 3⁻¹ * ∑ p, f (m p q) ≤ 3⁻¹ * ∑ q, f (m q q)
    simp only [Fin.sum_univ_three]
    --> ⊢ 3⁻¹ * (3⁻¹ * (f (m 0 0) + f (m 1 0) + f (m 2 0)) + 3⁻¹ * (f (m 0 1) + f (m 1 1) + f (m 2 1)) + 3⁻¹ * (f (m 0 2) + f (m 1 2) + f (m 2 2))) ≤ 3⁻¹ * (f (m 0 0) + f (m 1 1) + f (m 2 2))
    linarith [k 0 1 (by decide),k 0 2 (by decide),k 1 2 (by decide)]
lemma pull (π : I → J) (u : Finset J) (c : J → Fin 3) (hs : ∀ i ∈ s, π i ∈ u) (h : ∀ i ∈ s, ∀ j ∈ s, π j = π i → j = i) :
    E s b f = E u c fun w => f fun i => if i ∈ s then w (π i) else b i := by
  induction s using Finset.induction generalizing f with
  --> hs : ∀ i ∈ ∅, π i ∈ u;  h : ∀ i ∈ ∅, ∀ j ∈ ∅, π j = π i → j = i
  --> ⊢ E ∅ b f = E u c fun w => f fun i => if i ∈ ∅ then w (π i) else b i
  | empty => simp
  | insert i s n ih =>
    --> i : I;  n : i ∉ s
    --> ih : ∀ {f : (I → Fin 3) → ℝ}, (∀ i ∈ s, π i ∈ u) → (∀ i ∈ s, ∀ j ∈ s, π j = π i → j = i) → E s b f = E u c fun w => f fun i => if i ∈ s then w (π i) else b i
    --> hs : ∀ i_1 ∈ insert i s, π i_1 ∈ u;  h : ∀ i_1 ∈ insert i s, ∀ j ∈ insert i s, π j = π i_1 → j = i_1
    --> ⊢ E (insert i s) b f = E u c fun w => f fun i_1 => if i_1 ∈ insert i s then w (π i_1) else b i_1
    rw [Ei n,ih (by grind) (by grind)]; symm; rw [Er (hs i (by simp))]; clear ih
    --> ⊢ (E u c fun w => 3⁻¹ * ∑ k, f fun i_1 => if i_1 ∈ insert i s then update w (π i) k (π i_1) else b i_1) = E u c fun w => 3⁻¹ * ∑ k, f (update (fun i => if i ∈ s then w (π i) else b i) i k)
    congr! 5; ext1; simp only [update_apply]; /-> x✝¹ : Fin 3;  a✝ : x✝¹ ∈ univ  ⊢ (if x✝ ∈ insert i s then if π x✝ = π i then x✝¹ else x✝² (π x✝) else b x✝) = if x✝ = i then x✝¹ else if x✝ ∈ s then x✝² (π x✝) else b x✝ -/ grind
def nx (k : Fin 3) : Fin 3 := if k = 0 then 1 else 2
def Cv (a b c : ℝ) := b ≤ a+1 ∧ b ≤ c ∧ c+2*a ≤ 3*b
open Real
def kl (x y : ℝ) := x*(log x-log y)-x+y
lemma kl1 {x y : ℝ} (h : 0 < x) (k : 0 < y) (t) : x*t+y*(1-exp t) ≤ kl x y := by
  have := add_one_le_exp (t+log y-log x)
  --> this : t + log y - log x + 1 ≤ rexp (t + log y - log x)
  rw [exp_sub,exp_add,exp_log h,exp_log k,le_div_iff₀ h] at this
  --> this : (t + log y - log x + 1) * x ≤ rexp t * y
  unfold kl; /-> ⊢ x * t + y * (1 - rexp t) ≤ x * (log x - log y) - x + y -/ linarith
lemma tens (C : I → (I → Fin 3) → ℝ) (h : ∀ w, 0 < f w) (p : ∀ e w, 0 < C e w) (u : ∀ e w k, C e (update w e k) = C e w) :
    E s b (fun w => f w*log (f w)) ≤ E s b f*log (E s b f)+∑ e ∈ s, E s b fun w => kl (f w) (C e w) := by
  induction s using Finset.induction generalizing f C with
  --> ⊢ (E ∅ b fun w => f w * log (f w)) ≤ E ∅ b f * log (E ∅ b f) + ∑ e ∈ ∅, E ∅ b fun w => kl (f w) (C e w)
  | empty => simp
  | insert i s n ih =>
    --> i : I;  n : i ∉ s
    --> ih : ∀ {f : (I → Fin 3) → ℝ} (C : I → (I → Fin 3) → ℝ), (∀ (w : I → Fin 3), 0 < f w) → (∀ (e : I) (w : I → Fin 3), 0 < C e w) → (∀ (e : I) (w : I → Fin 3) (k : Fin 3), C e (update w e k) = C e w) → (E s b fun w => f w * log (f w)) ≤ E s b f * log (E s b f) + ∑ e ∈ s, E s b fun w => kl (f w) (C e w)
    --> ⊢ (E (insert i s) b fun w => f w * log (f w)) ≤ E (insert i s) b f * log (E (insert i s) b f) + ∑ e ∈ insert i s, E (insert i s) b fun w => kl (f w) (C e w)
    let av (f : (I → Fin 3) → ℝ) w := 3⁻¹*∑ k, f (update w i k)
    have q {f : _ → ℝ} (h : ∀ w, 0 < f w) w : 0 < av f w := mul_pos (by simp) (sum_pos (by simp [h]) (by simp))
    have k e w k := kl1 (h (update w i k)) (p e (update w i k)) (log (av f w)-log (av (C e) w))
    --> k : ∀ (e : I) (w : I → Fin 3) (k : Fin 3), f (update w i k) * (log (av f w) - log (av (C e) w)) + C e (update w i k) * (1 - rexp (log (av f w) - log (av (C e) w))) ≤ kl (f (update w i k)) (C e (update w i k))
    simp only [exp_sub,exp_log (q h _),exp_log (q (p _) _)] at k
    --> k : ∀ (e : I) (w : I → Fin 3) (k : Fin 3), … + C e (update w i k) * (1 - av f w / av (C e) w) ≤ …
    have a := ih (fun e => av (C e)) (q h) (fun e => q (p e)) fun e w k => by
      --> e : I;  w : I → Fin 3;  k : Fin 3  ⊢ av (C e) (update w e k) = av (C e) w
      by_cases c : e = i
      --> c : e = i
      · simp [av,c]
      --> c : ¬e = i
      · simp [av,update_comm c,u]
    --> a : (E s b fun w => av f w * log (av f w)) ≤ E s b (av f) * log (E s b (av f)) + ∑ e ∈ s, E s b fun w => kl (av f w) (av (C e) w)
    have c e w : kl (av f w) (av (C e) w) ≤ av (fun w => kl (f w) (C e w)) w := by
      have := div_mul_cancel₀ (av f w) (q (p e) w).ne'
      --> this : av f w / av (C e) w * av (C e) w = av f w
      simp only [av,kl,Fin.sum_univ_three] at k this ⊢
      --> this : 3⁻¹ * (f (update w i 0) + f (update w i 1) + f (update w i 2)) / (3⁻¹ * (C e (update w i 0) + C e (update w i 1) + C e (update w i 2))) * (3⁻¹ * (C e (update w i 0) + C e (update w i 1) + C e (update w i 2))) = 3⁻¹ * (f (update w i 0) + f (update w i 1) + f (update w i 2))
      --> ⊢ (long)
      linarith [k e w 0,k e w 1,k e w 2]
    have d w : av (fun w => f w*log (f w)) w ≤ av f w*log (av f w)+av (fun w => kl (f w) (C i w)) w := by
      have := kl1 (q h w) (p i w) 0
      --> this : av f w * 0 + C i w * (1 - rexp 0) ≤ kl (av f w) (C i w)
      simp only [av,kl,Fin.sum_univ_three,u,exp_zero] at this ⊢; /-> this : 3⁻¹ * (f (update w i 0) + f (update w i 1) + f (update w i 2)) * 0 + C i w * (1 - 1) ≤ 3⁻¹ * (f (update w i 0) + f (update w i 1) + f (update w i 2)) * (log (3⁻¹ * (f (update w i 0) + f (update w i 1) + f (update w i 2))) - log (C i w)) - 3⁻¹ * (f (update w i 0) + f (update w i 1) + f (update w i 2)) + C i w  ⊢ (long) -/ linarith
    simp only [Ei n,sum_insert n]
    --> ⊢ (E s b fun w => 3⁻¹ * ∑ k, f (update w i k) * log (f (update w i k))) ≤ (E s b fun w => 3⁻¹ * ∑ k, f (update w i k)) * log (E s b fun w => 3⁻¹ * ∑ k, f (update w i k)) + ((E s b fun w => 3⁻¹ * ∑ k, kl (f (update w i k)) (C i (update w i k))) + ∑ x ∈ s, E s b fun w => 3⁻¹ * ∑ k, kl (f (update w i k)) (C x (update w i k)))
    refine (El d).trans ?_
    --> ⊢ (E s b fun w => av f w * log (av f w) + av (fun w => kl (f w) (C i w)) w) ≤ …
    grw [Ea,a,sum_le_sum fun e _ => El (c e)]
    --> ⊢ E s b (av f) * log (E s b (av f)) + ∑ i ∈ s, E s b (av fun w => kl (f w) (C i w)) + E s b (av fun w => kl (f w) (C i w)) ≤ …
    simp only [av]; /-> ⊢ ((… + ∑ x ∈ s, E s b fun w => 3⁻¹ * ∑ x_1, kl (f (update w i x_1)) (C x (update w i x_1))) + E s b fun w => 3⁻¹ * ∑ x, kl (f (update w i x)) (C i (update w i x))) ≤ (E s b fun w => 3⁻¹ * ∑ k, f (update w i k)) * log (E s b fun w => 3⁻¹ * ∑ k, f (update w i k)) + (… + ∑ x ∈ s, E s b fun w => 3⁻¹ * ∑ x_1, kl (f (update w i x_1)) (C x (update w i x_1))) -/ linarith
lemma one {l a b c m : ℝ} (h0 : 0 ≤ l) (h1 : l ≤ 1/500) (h : Cv a b c) (hm : m = 3⁻¹*(a+b+c)) : kl (exp (l* -a)) (exp (l* -m))+kl (exp (l* -b)) (exp (l* -m))+kl (exp (l* -c)) (exp (l* -m)) ≤ 0.8*l^2*(exp (l* -a)*(b-a)+exp (l* -b)*(c-b)) := by
  obtain ⟨p,q,r⟩ := h
  --> p : b ≤ a + 1;  q : b ≤ c;  r : c + 2 * a ≤ 3 * b
  have k (x : ℝ) (h : |x-m| ≤ 2) : kl (exp (l* -x)) (exp (l* -m)) ≤ exp (l* -m)*1.008*(0.503*(l*(x-m))^2) ∧ exp (l* -m)*0.992 ≤ exp (l* -x) := by
    have j : |l*(x-m)| ≤ 0.004 := by grw [abs_mul,abs_of_nonneg h0,h1,h]; /-> ⊢ 1 / 500 * 2 ≤ 4e-3 -/ norm_num
    have a := (abs_le.1 (exp_bound (j.trans (by norm_num)) (n := 3) (by simp))).2
    --> hm : m = 3⁻¹ * (a✝ + b + c);  p : b ≤ a✝ + 1;  r : c + 2 * a✝ ≤ 3 * b
    --> a : rexp (l * (x - m)) - ∑ m_1 ∈ range 3, (l * (x - m)) ^ m_1 / ↑m_1.factorial ≤ |l * (x - m)| ^ 3 * (↑(Nat.succ 3) / (↑(Nat.factorial 3) * ↑3))
    grw [pow_succ,sq_abs,j] at a
    --> a : … ≤ (l * (x - m)) ^ 2 * 4e-3 * …
    norm_num [sum_range_succ,Nat.factorial] at a
    --> a : rexp (l * (x - m)) ≤ (l * (x - m)) ^ 2 * (1 / 250) * (2 / 9) + (1 + l * (x - m) + (l * (x - m)) ^ 2 / 2)
    have b := abs_exp_sub_one_le (x := -(l*(x-m))) (by grind)
    --> hm : m = 3⁻¹ * (a✝ + b✝ + c);  p : b✝ ≤ a✝ + 1;  q : b✝ ≤ c;  r : c + 2 * a✝ ≤ 3 * b✝
    --> b : |rexp (-(l * (x - m))) - 1| ≤ 2 * |(-(l * (x - m)))|
    grw [abs_neg,j,abs_le] at b
    --> b : -(2 * 4e-3) ≤ rexp (-(l * (x - m))) - 1 ∧ rexp (-(l * (x - m))) - 1 ≤ 2 * 4e-3
    have e : exp (l* -x) = exp (l* -m)*exp (-(l*(x-m))) := by rw [← exp_add]; /-> ⊢ rexp (l * -x) = rexp (l * -m + -(l * (x - m))) -/ ring_nf
    rw [show kl _ _ = exp (l* -x)*(exp (l*(x-m))-(1+l*(x-m))) by rw [mul_sub,← exp_add,kl,log_exp,log_exp]; ring_nf,e]
    --> ⊢ rexp (l * -m) * rexp (-(l * (x - m))) * (rexp (l * (x - m)) - (1 + l * (x - m))) ≤ … ∧ rexp (l * -m) * 0.992 ≤ rexp (l * -m) * rexp (-(l * (x - m)))
    constructor <;> gcongr <;> linarith [b.1,b.2,sq_nonneg (l*(x-m)),add_one_le_exp (l*(x-m))]
  obtain ⟨x,y,z,_,_⟩ : |a-m| ≤ 2 ∧ |b-m| ≤ 2 ∧ |c-m| ≤ 2 ∧ 0 ≤ b-a ∧ 0 ≤ c-b := by clear k; grind
  grw [(k a x).1,(k b y).1,(k c z).1,← (k a x).2,← (k b y).2]
  --> ⊢ rexp (l * -m) * 1.008 * (0.503 * (l * (a - m)) ^ 2) + rexp (l * -m) * 1.008 * (0.503 * (l * (b - m)) ^ 2) + rexp (l * -m) * 1.008 * (0.503 * (l * (c - m)) ^ 2) ≤ 0.8 * l ^ 2 * (rexp (l * -m) * 0.992 * (b - a) + rexp (l * -m) * 0.992 * (c - b))
  have : 0 ≤ exp (l* -m)*l^2*(0.8*0.992*(c-a)-0.503*1.008*2/3*((b-a)^2+(c-a)*(c-b))) := mul_nonneg (by positivity) (by nlinarith [show c-b ≤ 2 by linarith])
  subst hm; linarith
lemma conc {l : ℝ} (h0 : 0 < l) (h1 : l ≤ 1/500) (h : ∀ w e, Cv (f (update w e 0)) (f (update w e 1)) (f (update w e 2)))
    (k : ∀ w, ∑ e ∈ s, (f (update w e (nx (w e)))-f w) ≤ f w) : E s b f ≤ -log (E s b fun w => exp (l* -f w))*(1+0.8*l)/l := by
  let M l := E s b fun w => exp (l* -f w)
  let N l := E s b fun w => exp (l* -f w)*f w
  have p l : 0 < M l := by simp only [M,E]; /-> ⊢ 0 < (∑ x, rexp (l * -f (updateFinset b s x))) / 3 ^ #s -/ positivity
  have d l : HasDerivAt M (-N l) l := ((HasDerivAt.fun_sum fun w _ => (hasDerivAt_mul_const _).exp).div_const _).congr_deriv (by simp [N,E,neg_div])
  have D l := ((d l).log (p l).ne').fun_neg.fun_mul (((hasDerivAt_id' l).const_mul 0.8).const_add 1)
  --> D : ∀ (l : ℝ), HasDerivAt (fun i => -log (M i) * (1 + 0.8 * i)) (-(-N l / M l) * (1 + 0.8 * l) + -log (M l) * (0.8 * 1)) l
  have e l (h0 : 0 ≤ l) (h1 : l ≤ 1/500) : -l*N l ≤ M l*log (M l)+0.8*l^2*N l := by
    refine le_trans ?_ ((tens (fun e w => exp (l* -(3⁻¹*∑ k, f (update w e k)))) (by simp [exp_pos]) (by simp [exp_pos]) (by simp)).trans (add_le_add le_rfl ?_)) <;> rw [← Em]
    --> ⊢ (E s b fun w => -l * (rexp (l * -f w) * f w)) ≤ E s b fun w => rexp (l * -f w) * log (rexp (l * -f w))
    · exact El fun w => by rw [log_exp]; /-> w : I → Fin 3  ⊢ -l * (rexp (l * -f w) * f w) ≤ rexp (l * -f w) * (l * -f w) -/ linarith
    --> ⊢ (∑ e ∈ s, E s b fun w => kl (rexp (l * -f w)) (rexp (l * -(3⁻¹ * ∑ k, f (update w e k))))) ≤ E s b fun w => 0.8 * l ^ 2 * (rexp (l * -f w) * f w)
    trans ∑ e ∈ s, E s b fun w => 0.8*l^2*(exp (l* -f w)*(f (update w e (nx (w e)))-f w))
    --> ⊢ … ≤ ∑ e ∈ s, E s b fun w => 0.8 * l ^ 2 * (rexp (l * -f w) * (f (update w e (nx (w e))) - f w))
    · refine sum_le_sum fun e m => (Er m).trans_le (le_trans (El fun w => ?_) (Er m).ge)
      --> e : I;  m : e ∈ s;  w : I → Fin 3
      --> ⊢ 3⁻¹ * ∑ k, kl (rexp (l * -f (update w e k))) (rexp (l * -(3⁻¹ * ∑ k_1, f (update (update w e k) e k_1)))) ≤ 3⁻¹ * ∑ k, 0.8 * l ^ 2 * (rexp (l * -f (update w e k)) * (f (update (update w e k) e (nx (update w e k e))) - f (update w e k)))
      have := one h0 h1 (h w e) rfl
      simp [Fin.sum_univ_three,nx] at this ⊢; linarith
    --> ⊢ (∑ e ∈ s, E s b fun w => 0.8 * l ^ 2 * (rexp (l * -f w) * (f (update w e (nx (w e))) - f w))) ≤ …
    · rw [← Es]; /-> ⊢ (E s b fun w => ∑ j ∈ s, 0.8 * l ^ 2 * (rexp (l * -f w) * (f (update w j (nx (w j))) - f w))) ≤ … -/ exact El fun w => by grw [← mul_sum,← mul_sum,k w]
  have Q x (m : x ∈ Set.Ioc 0 l) := (D x).fun_div (hasDerivAt_id' x) m.1.ne'
  --> Q : ∀ x ∈ Set.Ioc 0 l, HasDerivAt (fun y => -log (M y) * (1 + 0.8 * y) / y) (((-(-N x / M x) * (1 + 0.8 * x) + -log (M x) * (0.8 * 1)) * x - -log (M x) * (1 + 0.8 * x) * 1) / x ^ 2) x
  have m := monotoneOn_of_hasDerivWithinAt_nonneg (convex_Ioc 0 l) (fun x m => (Q x m).continuousAt.continuousWithinAt) (fun x m => (Q x (interior_subset m)).hasDerivWithinAt) fun x m => div_nonneg (by
    --> x : ℝ;  m : x ∈ interior (Set.Ioc 0 l)
    --> ⊢ 0 ≤ (-(-N x / M x) * (1 + 0.8 * x) + -log (M x) * (0.8 * 1)) * x - -log (M x) * (1 + 0.8 * x) * 1
    obtain ⟨a,b⟩ := interior_subset m
    --> a : 0 < x;  b : x ≤ l
    have := e x a.le (b.trans h1); have := p x
    --> this✝ : -x * N x ≤ M x * log (M x) + 0.8 * x ^ 2 * N x;  this : 0 < M x
    field_simp; linarith) (sq_nonneg _)
  --> m : MonotoneOn (fun y => -log (M y) * (1 + 0.8 * y) / y) (Set.Ioc 0 l)
  refine le_trans (by simp [M,N]) (le_of_tendsto (D 0).tendsto_slope_zero_right ?_)
  --> ⊢ ∀ᶠ (c : ℝ) in nhdsWithin 0 (Set.Ioi 0), c⁻¹ • (-log (M (0 + c)) * (1 + 0.8 * (0 + c)) - -log (M 0) * (1 + 0.8 * 0)) ≤ …
  filter_upwards [Ioc_mem_nhdsGT h0] with x j
  --> x : ℝ;  j : x ∈ Set.Ioc 0 l
  --> ⊢ x⁻¹ • (-log (M (0 + x)) * (1 + 0.8 * (0 + x)) - -log (M 0) * (1 + 0.8 * 0)) ≤ …
  refine le_trans ?_ (m j ⟨h0,le_rfl⟩ j.2)
  --> ⊢ … ≤ (fun y => -log (M y) * (1 + 0.8 * y) / y) x
  simp [M,div_eq_inv_mul]
end
end F

end
end

section -- F.Dp

noncomputable section
namespace F
open Finset Function
def τ (k : Fin 3) : ℤ := 2^k.val
@[grind! .] lemma τb (k) : 1 ≤ τ k ∧ τ k ≤ 4 := by revert k; /-> ⊢ ∀ (k : Fin 3), 1 ≤ τ k ∧ τ k ≤ 4 -/ decide
def U0 (c : ℤ × ℤ) := min c.1 (c.2+3)
def gate (s : ℕ) (c : ℤ × ℤ) (b n x : Fin 3) : ℤ × ℤ := (min (U0 c+τ b) (c.2+1+s+τ x),min (c.2+1+s) (U0 c+min (τ b+τ n) 4))
abbrev Ix := ℕ × ℕ × ℕ
abbrev Ω := Ix → Fin 3
variable (s : ℕ) (b : ℤ) (W : ℕ)
def car (k : ℕ) (w : Ω) (g : ℕ → ℤ) : ℕ → ℤ × ℤ
  | 0 => (b,b)
  | j+1 => let c := gate s (car k w g j) (w (k,j,1)) (w (k,j,2)) (w (k,j,3)); (min (g (2*W+2-j)) c.1,c.2)
def out (k : ℕ) (w : Ω) (g : ℕ → ℤ) : ℕ → ℤ
  | 0 => b
  | j+1 => U0 (car s b W k w g j)+if k%2 = 1 then τ (w (k,j,0)) else 0
def dp (w : Ω) : ℕ → ℕ → ℤ
  | 0 => fun j => if j = W+2 then 0 else b
  | k+1 => out s b W k w (dp w k)
def cr (w k) := car s b W k w (dp s b W w k)
lemma cr0 (w k) : cr s b W w k 0 = (b,b) := rfl
lemma crs (w k j) : cr s b W w k (j+1) = (min (dp s b W w k (2*W+2-j)) (gate s (cr s b W w k j) (w (k,j,1)) (w (k,j,2)) (w (k,j,3))).1,(gate s (cr s b W w k j) (w (k,j,1)) (w (k,j,2)) (w (k,j,3))).2) := rfl
lemma dps (w k j) : dp s b W w (k+1) (j+1) = U0 (cr s b W w k j)+if k%2 = 1 then τ (w (k,j,0)) else 0 := rfl
lemma dp0 (w k) : dp s b W w (k+1) 0 = b := rfl
lemma dpi (w j) : dp s b W w 0 j = if j = W+2 then 0 else b := rfl
lemma ind {p q : ℕ → ℕ → Prop} (a : ∀ j, p 0 j) (b : ∀ k, p (k+1) 0 ∧ q k 0) (c : ∀ k j, q k j → p k (2*W+2-j) → p (k+1) (j+1) ∧ q k (j+1)) : ∀ k j, p k j ∧ q k j := by
  have d k (h : ∀ j, p k j) j : p (k+1) j ∧ q k j := j.rec (b k) fun j i => c k j i.2 (h _)
  have e k : ∀ j, p k j := k.rec a fun k h j => (d k h j).1
  exact fun k j => ⟨e k j,(d k (e k) j).2⟩
macro "dpu" : tactic => `(tactic| simp only [cr0,crs,dps,dp0,dpi,gate,U0] at *)
lemma fresh (w K J i v) : ∀ k j, (k ≤ K ∨ k = K+1 ∧ j ≤ J → dp s b W (update w (K,J,i) v) k j = dp s b W w k j) ∧ (k < K ∨ k = K ∧ j ≤ J → cr s b W (update w (K,J,i) v) k j = cr s b W w k j) := by
  refine ind W (by simp [dpi]) (by simp [dp0,cr0]) fun k j a b => ?_
  --> k j : ℕ;  a : k < K ∨ k = K ∧ j ≤ J → cr s b✝ W (update w (K, J, i) v) k j = cr s b✝ W w k j
  --> b : k ≤ K ∨ k = K + 1 ∧ 2 * W + 2 - j ≤ J → dp s b✝ W (update w (K, J, i) v) k (2 * W + 2 - j) = dp s b✝ W w k (2 * W + 2 - j)
  --> ⊢ (k + 1 ≤ K ∨ k + 1 = K + 1 ∧ j + 1 ≤ J → dp s b✝ W (update w (K, J, i) v) (k + 1) (j + 1) = dp s b✝ W w (k + 1) (j + 1)) ∧ (k < K ∨ k = K ∧ j + 1 ≤ J → cr s b✝ W (update w (K, J, i) v) k (j + 1) = cr s b✝ W w k (j + 1))
  constructor <;> intro <;> have e l : (k,j,l) ≠ (K,J,i) := by grind
  --> a✝ : k + 1 ≤ K ∨ k + 1 = K + 1 ∧ j + 1 ≤ J;  e : ∀ (l : ℕ), (k, j, l) ≠ (K, J, i)
  --> ⊢ dp s b✝ W (update w (K, J, i) v) (k + 1) (j + 1) = dp s b✝ W w (k + 1) (j + 1)
  all_goals simp only [crs,dps,a (by omega),b (by omega),update_of_ne (e _)]
lemma cone (w) (h : W+2 ≤ b) : ∀ k j : ℕ, (min (|j-2-(W:ℤ)|) W ≤ dp s b W w k j) ∧ (min (|j-1-(W:ℤ)|) W ≤ min (cr s b W w k j).1 (cr s b W w k j).2) := by
  simp only [abs_eq_max_neg]
  --> ⊢ ∀ (k j : ℕ), min (max (↑j - 2 - ↑W) (-(↑j - 2 - ↑W))) ↑W ≤ dp s b W w k j ∧ min (max (↑j - 1 - ↑W) (-(↑j - 1 - ↑W))) ↑W ≤ …
  refine ind W (by intro; dpu; omega) (by intro; dpu; omega) fun k j _ _ => ?_
  --> k j : ℕ
  --> x✝¹ : min (max (↑j - 1 - ↑W) (-(↑j - 1 - ↑W))) ↑W ≤ min (cr s b W w k j).1 (cr s b W w k j).2
  --> x✝ : min (max (↑(2 * W + 2 - j) - 2 - ↑W) (-(↑(2 * W + 2 - j) - 2 - ↑W))) ↑W ≤ dp s b W w k (2 * W + 2 - j)
  --> ⊢ min (max (↑(j + 1) - 2 - ↑W) (-(↑(j + 1) - 2 - ↑W))) ↑W ≤ dp s b W w (k + 1) (j + 1) ∧ min (max (↑(j + 1) - 1 - ↑W) (-(↑(j + 1) - 1 - ↑W))) ↑W ≤ min (cr s b W w k (j + 1)).1 (cr s b W w k (j + 1)).2
  have t i := (τb (w (k,j,i))).1
  --> t : ∀ (i : ℕ), 1 ≤ τ (w (k, j, i))
  simp only [crs,dps,gate,U0]; /-> ⊢ (… ≤ min (cr s b W w k j).1 ((cr s b W w k j).2 + 3) + if k % 2 = 1 then τ (w (k, j, 0)) else 0) ∧ … ≤ min (min (dp s b W w k (2 * W + 2 - j)) (min (min (cr s b W w k j).1 ((cr s b W w k j).2 + 3) + τ (w (k, j, 1))) ((cr s b W w k j).2 + 1 + ↑s + τ (w (k, j, 3))))) (min ((cr s b W w k j).2 + 1 + ↑s) (min (cr s b W w k j).1 ((cr s b W w k j).2 + 3) + min (τ (w (k, j, 1)) + τ (w (k, j, 2))) 4)) -/ split_ifs <;> grw [← t 1,← t 2,← t 3] <;> have := t 0 <;> simp only [le_min_iff,← min_add_add_right,← min_add_add_left] at * <;> (repeat' apply And.intro) <;> omega
def Bx (n : ℕ) : Finset Ix := range (2*n) ×ˢ range (2*W+3) ×ˢ range 4
end F

end
end

section -- F.Base

noncomputable section
namespace F
open Finset Function
open Problem
set_option maxHeartbeats 600000
grind_pattern τb => τ k
abbrev Ed := Site × Site
@[simp] lemma mb (m : ℕ) (x y : ℤ) (d) : ((x,y),d) ∈ bonds m ↔ ((-m ≤ x ∧ x ≤ m) ∧ -m ≤ y ∧ y ≤ m) ∧ d ∈ directions := by simp only [bonds,Problem.box,mem_product,mem_Icc]
@[simp] lemma d1 : (1,0) ∈ directions := by decide
@[simp] lemma d2 : (0,1) ∈ directions := by decide
lemma reach (t p) : Reaches t p (passageTime t p) := by
  have k {d} (h : d ∈ directions) p (n : ℤ) (e : ∃ s, Reaches t p s) : ∃ s, Reaches t (p+n•d) s := by
    induction n with
    --> ⊢ ∃ s, Reaches t (p + 0 • d) s
    | zero => simpa
    --> n : ℕ;  i : ∃ s, Reaches t (p + ↑n • d) s  ⊢ ∃ s, Reaches t (p + (↑n + 1) • d) s
    | succ n i => rw [add_smul,one_smul,← add_assoc]; /-> ⊢ ∃ s, Reaches t (p + ↑n • d + d) s -/ exact ⟨_,.forward h i.choose_spec⟩
    --> n : ℕ;  i : ∃ s, Reaches t (p + -↑n • d) s  ⊢ ∃ s, Reaches t (p + (-↑n - 1) • d) s
    | pred n i => obtain ⟨s,i⟩ := i; /-> s : ℕ;  i : Reaches t (p + -↑n • d) s -/ exact ⟨_,.backward (t := s) h (by convert i using 1; /-> ⊢ p + (-↑n - 1) • d + d = p + -↑n • d -/ module)⟩
  exact Nat.sInf_mem (s := {s | Reaches t p s}) (by simpa [-zsmul_eq_mul,Set.Nonempty] using k d2 _ p.2 (k d1 0 p.1 ⟨_,.start⟩))
def PT (w : Ed → Fin 3) (p : Site) : ℤ := passageTime (fun e => 2^(w e).val) p
lemma Tle {w : Ed → Fin 3} {p t} (h : Reaches (fun e => 2^(w e).val) p t) : PT w p ≤ t := Int.ofNat_le.2 (Nat.sInf_le h)
lemma Tp (w p) : 0 ≤ PT w p := Int.natCast_nonneg _
lemma T0 (w) : PT w (0,0) = 0 := (Tle .start).antisymm (Tp ..)
lemma Ts (w p) {d} (h : d ∈ directions) : PT w (p+d) ≤ PT w p+τ (w (p,d)) ∧ PT w p ≤ PT w (p+d)+τ (w (p,d)) := ⟨Tle (.forward h (reach ..)),Tle (.backward h (reach ..))⟩
def Sub (w : Ed × Bool → Fin 3) (f : Site → ℤ) := ∀ p, ∀ d ∈ directions, f (p+d) ≤ f p+τ (w ((p,d),true)) ∧ f p ≤ f (p+d)+τ (w ((p,d),false))
lemma Tge {w : Ed → Fin 3} {f} (h : Sub (w ·.1) f) (p) : f p ≤ f (0,0)+PT w p := by
  suffices ∀ t, Reaches (fun e => 2^(w e).val) p t → f p ≤ f 0+t from this _ (reach ..)
  --> ⊢ ∀ (t : ℕ), Reaches (fun e => 2 ^ ↑(w e)) p t → f p ≤ f 0 + ↑t
  intro t r
  --> t : ℕ;  r : Reaches (fun e => 2 ^ ↑(w e)) p t
  induction r with
  --> ⊢ f 0 ≤ f 0 + ↑0
  | start => simp
  | @forward x d _ m _ i | @backward x d _ m _ i => have := h x d m; simp [τ] at this ⊢; omega
def MT (m n : ℕ) := E (bonds m) 2 fun w => PT w (n,0)
lemma MTe (n) : meanTime n = MT (4*n) n := by
  simp only [meanTime,MT,E,PT,Int.cast_natCast]; congr! 4; ext; simp only [times,updateFinset]; /-> x✝¹ : ↥(bonds (4 * n)) → Fin 3;  a✝ : x✝¹ ∈ univ;  x✝ : Site × Site  ⊢ (if h : x✝ ∈ bonds (4 * n) then 2 ^ ↑(x✝¹ ⟨x✝, h⟩) else 4) = 2 ^ ↑(if hi : x✝ ∈ bonds (4 * n) then x✝¹ ⟨x✝, hi⟩ else 2 x✝) -/ split_ifs <;> rfl
lemma shift (a n m : ℕ) (h : a+4*n ≤ m) : MT m (a+n) ≤ MT m a+meanTime n := by
  have := (pull (s := bonds (4*n)) (b := 2) (f := fun w => PT w (n,0)) (fun e => (((a:ℤ),0)+e.1,e.2)) (bonds m) 2 (by simp; grind) (by simp +contextual)).ge
  --> this : (E (bonds m) 2 fun w => ↑(PT (fun i => if i ∈ bonds (4 * n) then w ((↑a, 0) + i.1, i.2) else 2 i) (↑n, 0))) ≤ E (bonds (4 * n)) 2 fun w => ↑(PT w (↑n, 0))
  grw [MTe,MT,MT,MT,← this,← Ea]
  --> ⊢ (E (bonds m) 2 fun w => ↑(PT w (↑(a + n), 0))) ≤ E (bonds m) 2 fun w => ↑(PT w (↑a, 0)) + ↑(PT (fun i => if i ∈ bonds (4 * n) then w ((↑a, 0) + i.1, i.2) else 2 i) (↑n, 0))
  refine El fun w => ?_
  --> w : Site × Site → Fin 3  ⊢ ↑(PT w (↑(a + n), 0)) ≤ …
  norm_cast
  --> ⊢ PT w (↑(a + n), 0) ≤ PT w (↑a, 0) + PT … (↑n, 0)
  convert Tge (f := fun p => PT w (((a:ℤ),0)+p)) (fun p d m => ?_) (n,0) using 2 <;> try simp; done
  --> h : a + 4 * n ≤ m✝;  this : (E (bonds m✝) 2 …) ≤ …;  p d : Site;  m : d ∈ directions
  --> ⊢ (fun p => PT w ((↑a, 0) + p)) (p + d) ≤ (fun p => PT w ((↑a, 0) + p)) p + τ ((fun x => if x.1 ∈ bonds (4 * n) then w ((↑a, 0) + x.1.1, x.1.2) else 2 x.1) ((p, d), true)) ∧ (fun p => PT w ((↑a, 0) + p)) p ≤ (fun p => PT w ((↑a, 0) + p)) (p + d) + τ ((fun x => if x.1 ∈ bonds (4 * n) then w ((↑a, 0) + x.1.1, x.1.2) else 2 x.1) ((p, d), false))
  have := Ts w (((a:ℤ),0)+p) m; have : τ 2 = 4 := rfl
  have := τb (w (((a:ℤ),0)+p,d)); simp only [Pi.ofNat_apply,← add_assoc]; /-> this : 1 ≤ τ (w ((↑a, 0) + p, d)) ∧ τ (w ((↑a, 0) + p, d)) ≤ 4  ⊢ PT w ((↑a, 0) + p + d) ≤ PT w ((↑a, 0) + p) + τ (if (p, d) ∈ bonds (4 * n) then w ((↑a, 0) + p, d) else 2) ∧ PT w ((↑a, 0) + p) ≤ PT w ((↑a, 0) + p + d) + τ (if (p, d) ∈ bonds (4 * n) then w ((↑a, 0) + p, d) else 2) -/ split_ifs <;> omega
lemma subadd (k n m : ℕ) (h : 4*(k*n) ≤ m) : MT m (k*n) ≤ k*meanTime n := by
  induction k with
  --> h : 4 * (0 * n) ≤ m  ⊢ MT m (0 * n) ≤ ↑0 * meanTime n
  | zero => simp [MT,T0]
  --> i : 4 * (k * n) ≤ m → MT m (k * n) ≤ ↑k * meanTime n;  h : 4 * ((k + 1) * n) ≤ m
  --> ⊢ MT m ((k + 1) * n) ≤ ↑(k + 1) * meanTime n
  | succ k i => rw [Nat.succ_mul] at h; grw [Nat.succ_mul,shift _ _ _ (by grind),i (by grind)]; push_cast; /-> h : 3 * ((k + 1) * n) + (k + 1) * n ≤ m  ⊢ ↑k * meanTime n + meanTime n ≤ (↑k + 1) * meanTime n -/ linarith
lemma vle (n : ℕ) (h : 0 < n) : value*n ≤ meanTime n := by
  obtain ⟨n,rfl⟩ := Nat.exists_eq_add_one.2 h
  --> h : 0 < n + 1  ⊢ value * ↑(n + 1) ≤ meanTime (n + 1)
  rw [← le_div_iff₀ (by positivity),Nat.cast_succ]
  --> ⊢ value ≤ meanTime (n + 1) / (↑n + 1)
  exact ciInf_le ⟨0,Set.forall_mem_range.2 fun n => by unfold meanTime; positivity⟩ n
end F

end
end

section -- F.Lo

noncomputable section
namespace F
open Finset Function
open Problem
def nb (p : Site) : Fin 4 → Site := ![p+(1,0),p+(0,1),p-(1,0),p-(0,1)]
def ed (p : Site) : Fin 4 → Ed := ![(p,1,0),(p,0,1),(p-(1,0),1,0),(p-(0,1),0,1)]
def aa : ℝ := 0.24
def qq : ℝ := 0.122735
def wt : Fin 4 → ℝ := ![1.0, 4.9233579332835955, 5.404891269225159, 4.923357933283596]
def R : ℕ → Finset Ed → Site → (Ed → Fin 3) → ℝ
  | 0,_,_,_ => 0
  | k+1,S,p,w => if p = 0 then 1 else ∑ d, if ed p d ∈ S then aa^τ (w (ed p d))*R k (S.erase (ed p d)) (nb p d) (update w (ed p d) 2) else 0
lemma a0 : 0 < aa := by norm_num [aa]
lemma q0 : 0 < qq := by norm_num [qq]
lemma R0 (k) : ∀ S p w, 0 ≤ R k S p w := k.rec (by simp [R]) fun k i S p w => ite_nonneg zero_le_one (sum_nonneg fun _ _ => ite_nonneg (mul_nonneg (zpow_pos a0 _).le (i ..)) le_rfl)
lemma RE (k) : ∀ S p (l : Option (Fin 4)), (∀ d ∈ l, ed p (d+2) ∉ S) → E S 2 (fun w => R k S p w) ≤ l.elim 9 wt*qq^p.1 := by
  have w (l : Option _) : 1 ≤ l.elim 9 wt := by rcases l with _|l; simp; /-> l : Fin 4  ⊢ 1 ≤ (some l).elim 9 wt -/ fin_cases l <;> norm_num [wt]
  induction k <;> intro S p l h <;> have := zpow_pos q0 p.1 <;> unfold R
  --> S : Finset Ed;  p : Site;  l : Option (Fin 4);  h : ∀ d ∈ l, ed p (d + 2) ∉ S;  this : 0 < qq ^ p.1
  --> ⊢ (E S 2 fun w => 0) ≤ l.elim 9 wt * qq ^ p.1
  · rw [Ec]; /-> ⊢ 0 ≤ l.elim 9 wt * qq ^ p.1 -/ nlinarith [w l]
  --> a✝ : ∀ (S : Finset Ed) (p : Site) (l : Option (Fin 4)), (∀ d ∈ l, ed p (d + 2) ∉ S) → (E S 2 fun w => R n✝ S p w) ≤ l.elim 9 wt * qq ^ p.1
  --> S : Finset Ed;  p : Site;  l : Option (Fin 4);  h : ∀ d ∈ l, ed p (d + 2) ∉ S;  this : 0 < qq ^ p.1
  --> ⊢ (E S 2 fun w => if p = 0 then 1 else ∑ d, if ed p d ∈ S then aa ^ τ (w (ed p d)) * R n✝ (S.erase (ed p d)) (nb p d) (update w (ed p d) 2) else 0) ≤ l.elim 9 wt * qq ^ p.1
  rename_i k i
  --> i : ∀ (S : Finset Ed) (p : Site) (l : Option (Fin 4)), (∀ d ∈ l, ed p (d + 2) ∉ S) → (E S 2 fun w => R k S p w) ≤ l.elim 9 wt * qq ^ p.1
  --> ⊢ (E S 2 fun w => if p = 0 then 1 else ∑ d, if ed p d ∈ S then aa ^ τ (w (ed p d)) * R k (S.erase (ed p d)) (nb p d) (update w (ed p d) 2) else 0) ≤ l.elim 9 wt * qq ^ p.1
  split_ifs with e; /-> e : p = 0  ⊢ (E S 2 fun w => 1) ≤ l.elim 9 wt * qq ^ p.1 -/ simp [e,w l]
  --> e : ¬p = 0  ⊢ (E S 2 fun w => …) ≤ l.elim 9 wt * qq ^ p.1
  rw [Es]; trans ∑ d, if l = some (d+2) then 0 else (aa+aa^2+aa^4)/3*(wt d*qq^(nb p d).1)
  --> ⊢ (∑ j, E S 2 fun w => if ed p j ∈ S then aa ^ τ (w (ed p j)) * R k (S.erase (ed p j)) (nb p j) (update w (ed p j) 2) else 0) ≤ ∑ d, if l = some (d + 2) then 0 else (aa + aa ^ 2 + aa ^ 4) / 3 * (wt d * qq ^ (nb p d).1)
  · refine sum_le_sum fun d _ => ?_
    --> d : Fin 4;  x✝ : d ∈ univ
    --> ⊢ (E S 2 fun w => if ed p d ∈ S then aa ^ τ (w (ed p d)) * R k (S.erase (ed p d)) (nb p d) (update w (ed p d) 2) else 0) ≤ …
    have := a0; have := q0; have : 0 < wt d := one_pos.trans_le (w (some d))
    by_cases m : ed p d ∈ S <;> simp only [m,if_true,if_false,Ec]; swap; /-> m : ed p d ∉ S  ⊢ 0 ≤ if l = some (d + 2) then 0 else (aa + aa ^ 2 + aa ^ 4) / 3 * (wt d * qq ^ (nb p d).1) -/ positivity
    --> m : ed p d ∈ S  ⊢ (E S 2 fun w => …) ≤ …
    have i : _ ≤ wt d*_ := i (S.erase (ed p d)) (nb p d) d (by fin_cases d <;> simp [ed,nb])
    --> i : (E (S.erase (ed p d)) 2 fun w => R k (S.erase (ed p d)) (nb p d) w) ≤ wt d * qq ^ (nb p d).1
    grw [if_neg fun e : l = some (d+2) => h _ e (by simpa [add_assoc]),← i]
    --> ⊢ … ≤ (aa + aa ^ 2 + aa ^ 4) / 3 * E (S.erase (ed p d)) 2 fun w => R k (S.erase (ed p d)) (nb p d) w
    nth_rw 1 [← insert_erase m]; rw [Ei (by simp),← update_eq_self (ed p d) (2 : Ed → Fin 3),← Eu (by simp),← Eu (by simp),← Em]
    --> ⊢ (E (S.erase (ed p d)) 2 fun w => 3⁻¹ * ∑ k_1, aa ^ τ (update (update w (ed p d) (2 (ed p d))) (ed p d) k_1 (ed p d)) * R k (S.erase (ed p d)) (nb p d) (update (update (update w (ed p d) (2 (ed p d))) (ed p d) k_1) (ed p d) 2)) ≤ E (S.erase (ed p d)) 2 fun w => (aa + aa ^ 2 + aa ^ 4) / 3 * R k (S.erase (ed p d)) (nb p d) (update w (ed p d) (2 (ed p d)))
    exact El fun w => by simp [Fin.sum_univ_three,τ,zpow_ofNat]; /-> w : Ed → Fin 3  ⊢ 3⁻¹ * (aa * R k (S.erase (ed p d)) (nb p d) (update w (ed p d) 2) + aa ^ 2 * R k (S.erase (ed p d)) (nb p d) (update w (ed p d) 2) + aa ^ 4 * R k (S.erase (ed p d)) (nb p d) (update w (ed p d) 2)) ≤ (aa + aa ^ 2 + aa ^ 4) / 3 * R k (S.erase (ed p d)) (nb p d) (update w (ed p d) 2) -/ linarith
  --> ⊢ (∑ d, if l = some (d + 2) then 0 else (aa + aa ^ 2 + aa ^ 4) / 3 * (wt d * qq ^ (nb p d).1)) ≤ l.elim 9 wt * qq ^ p.1
  simp [Fin.sum_univ_four,nb,zpow_add₀ q0.ne',zpow_sub₀ q0.ne']; generalize qq^p.1 = x at *
  --> x : ℝ;  this : 0 < x
  --> ⊢ ((((if l = some 2 then 0 else (aa + aa ^ 2 + aa ^ 4) / 3 * (wt 0 * (x * qq))) + if l = some 3 then 0 else (aa + aa ^ 2 + aa ^ 4) / 3 * (wt 1 * x)) + if l = some 0 then 0 else (aa + aa ^ 2 + aa ^ 4) / 3 * (wt 2 * (x / qq))) + if l = some 1 then 0 else (aa + aa ^ 2 + aa ^ 4) / 3 * (wt 3 * x)) ≤ l.elim 9 wt * x
  rcases l with _|l; swap; fin_cases l
  --> h : ∀ d ∈ some ((fun i => i) ⟨0, ⋯⟩), ed p (d + 2) ∉ S
  --> ⊢ ((((if some ((fun i => i) ⟨0, ⋯⟩) = some 2 then 0 else …) + if some ((fun i => i) ⟨0, ⋯⟩) = some 3 then 0 else …) + if some ((fun i => i) ⟨0, ⋯⟩) = some 0 then 0 else …) + if some ((fun i => i) ⟨0, ⋯⟩) = some 1 then 0 else …) ≤ (some ((fun i => i) ⟨0, ⋯⟩)).elim 9 wt * x
  all_goals simp [wt,qq,aa]; norm_num; linarith
lemma pre {w p t} (h : Reaches (fun e => 2^(w e).val) p t) : |p.1|+|p.2| ≤ t ∧ (p = 0 ∨ ∃ d, PT w (nb p d)+τ (w (ed p d)) ≤ t) := by
  induction h with
  --> ⊢ |0.1| + |0.2| ≤ ↑0 ∧ (0 = 0 ∨ ∃ d, PT w (nb 0 d) + τ (w (ed 0 d)) ≤ ↑0)
  | start => simp
  | @forward x d _ m r i | @backward x d _ m r i =>
    have a := Tle r; have b := τb (w (x,d)); have c := i.1; clear i
    simp [directions] at m; rcases m with rfl|rfl <;> simp [Fin.exists_fin_succ,nb,ed,τ,a,abs_eq_max_neg] at b c ⊢ <;> omega
lemma RT (w) (m k : ℕ) : ∀ S p v, PT w p < k → PT w p ≤ m → (∀ e ∈ bonds m, max (PT w e.1) (PT w (e.1+e.2)) ≤ PT w p → e ∈ S ∧ v e = w e) → aa^PT w p ≤ R k S p v := by
  induction k <;> intro S p v a b h
  --> S : Finset Ed;  p : Site;  v : Ed → Fin 3;  a : PT w p < ↑0;  b : PT w p ≤ ↑m
  --> h : ∀ e ∈ bonds m, max (PT w e.1) (PT w (e.1 + e.2)) ≤ PT w p → e ∈ S ∧ v e = w e
  --> ⊢ aa ^ PT w p ≤ R 0 S p v
  · have := Tp w p; /-> this : 0 ≤ PT w p -/ omega
  --> a✝ : ∀ (S : Finset Ed) (p : Site) (v : Ed → Fin 3), PT w p < ↑n✝ → PT w p ≤ ↑m → (∀ e ∈ bonds m, max (PT w e.1) (PT w (e.1 + e.2)) ≤ PT w p → e ∈ S ∧ v e = w e) → aa ^ PT w p ≤ R n✝ S p v
  --> S : Finset Ed;  p : Site;  v : Ed → Fin 3;  a : PT w p < ↑(n✝ + 1);  b : PT w p ≤ ↑m
  --> h : ∀ e ∈ bonds m, max (PT w e.1) (PT w (e.1 + e.2)) ≤ PT w p → e ∈ S ∧ v e = w e
  --> ⊢ aa ^ PT w p ≤ R (n✝ + 1) S p v
  rename_i k i
  --> i : ∀ (S : Finset Ed) (p : Site) (v : Ed → Fin 3), PT w p < ↑k → PT w p ≤ ↑m → (∀ e ∈ bonds m, max (PT w e.1) (PT w (e.1 + e.2)) ≤ PT w p → e ∈ S ∧ v e = w e) → aa ^ PT w p ≤ R k S p v
  --> a : PT w p < ↑(k + 1)  ⊢ aa ^ PT w p ≤ R (k + 1) S p v
  rw [R]; split_ifs with e; /-> e : p = 0  ⊢ aa ^ PT w p ≤ 1 -/ simp [e,show PT w 0 = 0 from T0 w]
  --> e : ¬p = 0
  --> ⊢ aa ^ PT w p ≤ ∑ d, if ed p d ∈ S then aa ^ τ (v (ed p d)) * R k (S.erase (ed p d)) (nb p d) (update v (ed p d) 2) else 0
  obtain ⟨d,c : _ ≤ PT w p⟩ := (pre (w := w) (reach _ p)).2.resolve_left e
  --> d : Fin 4;  c : PT w (nb p d) + τ (w (ed p d)) ≤ PT w p
  have t := τb (w (ed p d)); have n p : _ ≤ PT w p := (pre (reach _ p)).1
  --> t : 1 ≤ τ (w (ed p d)) ∧ τ (w (ed p d)) ≤ 4;  n : ∀ (p : Site), |p.1| + |p.2| ≤ PT w p
  have x : max (PT w (ed p d).1) (PT w ((ed p d).1+(ed p d).2)) = max (PT w p) (PT w (nb p d)) := by fin_cases d <;> simp [ed,nb,max_comm]
  have y := h (ed p d) (by have := (n (nb p d)).trans_lt (show _ < (m:ℤ) by omega); clear * - this; cases p; fin_cases d <;> simp [ed,nb,abs_eq_max_neg] at * <;> omega) (by omega)
  --> y : ed p d ∈ S ∧ v (ed p d) = w (ed p d)
  refine le_trans ?_ (single_le_sum (fun _ _ => ite_nonneg (mul_nonneg (zpow_pos a0 _).le (R0 ..)) le_rfl) (mem_univ d))
  --> ⊢ aa ^ PT w p ≤ …
  have := a0
  --> this : 0 < aa
  grw [if_pos y.1,y.2,← i _ _ _ (by omega) (by omega) fun e m l => by simp [h e m (by omega),show e ≠ ed p d by rintro rfl; omega],← zpow_add₀ a0.ne']
  --> ⊢ aa ^ PT w p ≤ aa ^ (τ (w (ed p d)) + PT w (nb p d))
  exact zpow_le_zpow_right_of_le_one₀ a0 (by norm_num [aa]) (by omega)
open Real
lemma jen (n : ℕ) : log aa*MT (4*n) n ≤ n*log qq+8 := by
  have l w : PT w (n,0) ≤ 4*n := n.rec (by simp [T0]) fun k i => by have := (Ts w (k,0) d1).1; grw [(τb _).2] at this; simp at this ⊢; /-> w : Ed → Fin 3;  k : ℕ;  i : PT w (↑k, 0) ≤ 4 * ↑k;  this : PT w (↑k + 1, 0) ≤ PT w (↑k, 0) + 4  ⊢ PT w (↑k + 1, 0) ≤ 4 * (↑k + 1) -/ omega
  have := q0; have := a0
  --> this✝ : 0 < qq;  this : 0 < aa
  rw [MT,← Em]; refine (El (g := fun w => n*log qq-1+(qq^n)⁻¹*R (4*n+1) (bonds (4*n)) (n,0) w) fun w => ?_).trans ?_
  --> w : Ed → Fin 3
  --> ⊢ log aa * ↑(PT w (↑n, 0)) ≤ ↑n * log qq - 1 + (qq ^ n)⁻¹ * R (4 * n + 1) (bonds (4 * n)) (↑n, 0) w
  · grw [← RT w (4*n) _ _ _ _ (by have := l w; omega) (l w) (by tauto),← log_le_sub_one_of_pos (x := (qq^n)⁻¹*aa^PT w (n,0)) (by positivity) |> le_sub_iff_add_le.1,log_mul (by positivity) (by positivity)]
    --> ⊢ log aa * ↑(PT w (↑n, 0)) ≤ ↑n * log qq - 1 + (log (qq ^ n)⁻¹ + log (aa ^ PT w (↑n, 0)) + 1)
    simp; /-> ⊢ log aa * ↑(PT w (↑n, 0)) ≤ ↑(PT w (↑n, 0)) * log aa -/ linarith
  --> ⊢ (E (bonds (4 * n)) 2 fun w => ↑n * log qq - 1 + (qq ^ n)⁻¹ * R (4 * n + 1) (bonds (4 * n)) (↑n, 0) w) ≤ ↑n * log qq + 8
  grw [Ea,Ec,Em,RE _ _ _ none (by simp)]; simp; field_simp; /-> ⊢ ↑n * log qq - 1 + 9 ≤ ↑n * log qq + 8 -/ linarith
lemma low : 1.4699 ≤ value := le_ciInf fun n => by
  --> ⊢ 1.4699 ≤ meanTime (n + 1) / (↑n + 1)
  have a : log aa < 0 := log_neg a0 (by norm_num [aa])
  have b := log_le_log (pow_pos q0 10000) (show _ ≤ aa^14699 by unfold aa qq; /-> ⊢ 0.122735 ^ 10000 ≤ 0.24 ^ 14699 -/ set_option exponentiation.threshold 20000 in norm_num)
  --> b : log (qq ^ 10000) ≤ log (aa ^ 14699)
  rw [le_div_iff₀ (by positivity)]; by_contra! h
  --> h : meanTime (n + 1) < 1.4699 * (↑n + 1)  ⊢ False
  obtain ⟨k,e⟩ := exists_lt_nsmul (mul_pos_of_neg_of_neg a (sub_neg.2 h)) 8
  --> k : ℕ;  e : 8 < k • (log aa * (meanTime (n + 1) - 1.4699 * (↑n + 1)))
  have c := (mul_le_mul_of_nonpos_left (subadd k (n+1) _ le_rfl) a.le).trans (jen _)
  --> c : log aa * (↑k * meanTime (n + 1)) ≤ ↑(k * (n + 1)) * log qq + 8
  simp at b c e; /-> b : 10000 * log qq ≤ 14699 * log aa;  c : log aa * (↑k * meanTime (n + 1)) ≤ ↑k * (↑n + 1) * log qq + 8;  e : 8 < ↑k * (log aa * (meanTime (n + 1) - 1.4699 * (↑n + 1))) -/ linarith [mul_le_mul_of_nonneg_left b (by positivity : (0:ℝ) ≤ k*(n+1))]
end F
theorem main : Facts → Lower (1.4699) := fun _ => F.low

end
end
```
